# Energy of MgHe¹⁰⁺ with its nuclei 1.3 bohr apart: bounds proved in Lean

## Problem

I want rigorous lower and upper bounds on the ground-state energy of MgHe¹⁰⁺ with its nuclei 1.3 bohr apart, in hartree. It has 4 electrons, whose total spin is free. The Hamiltonian is the nonrelativistic Coulomb one, with fixed point nuclei, and the energy includes their repulsion. The Lean file below gives their positions in bohr.

## Result

The exact value is between -186.3949 and -150.00289. The bounds differ by 20% of the size of the lower one.

## The claim in Lean 4

```lean
import Mathlib

open MeasureTheory

abbrev Space := EuclideanSpace ℝ (Fin 3)

/-- `N` quantum particles: their masses, their potential energy, and a condition on their wave function. -/
structure Particles (N : ℕ) where
  mass : Fin N → ℝ
  potential : (Fin N → Space) → ℝ
  Allowed : ((Fin N → Space) → ℝ) → Prop

def Particles.IsState {N : ℕ} (S : Particles N) (ψ : (Fin N → Space) → ℝ) : Prop :=
  ContDiff ℝ (⊤ : ℕ∞) ψ ∧ HasCompactSupport ψ ∧ S.Allowed ψ ∧ ∫ x, ψ x ^ 2 = 1

noncomputable def kinetic {N : ℕ} (mass : Fin N → ℝ) (ψ : (Fin N → Space) → ℝ)
    (x : Fin N → Space) : ℝ :=
  ∑ i, ∑ k, fderiv ℝ ψ x (Pi.single i (EuclideanSpace.single k 1)) ^ 2 / (2 * mass i)

noncomputable def Particles.energy {N : ℕ} (S : Particles N) (ψ : (Fin N → Space) → ℝ) : ℝ :=
  ∫ x, (kinetic S.mass ψ x + S.potential x * ψ x ^ 2)

noncomputable def Particles.groundEnergy {N : ℕ} (S : Particles N) : ℝ :=
  sInf (S.energy '' {ψ | S.IsState ψ})

/-- The Pauli principle for electrons, of which the first `up` have spin up and the rest spin down. -/
def Pauli {N : ℕ} (up : ℕ) (ψ : (Fin N → Space) → ℝ) : Prop :=
  ∀ i j : Fin N, i ≠ j → (i.val < up ↔ j.val < up) → ∀ x, ψ (x ∘ Equiv.swap i j) = -ψ x

/-- The Coulomb energy of electrons at `x`, among nuclei given as (charge, position). -/
noncomputable def coulomb {N : ℕ} (nuclei : List (ℝ × Space)) (x : Fin N → Space) : ℝ :=
  ∑ i, ((∑ j ∈ Finset.Iio i, 1 / ‖x i - x j‖) - (nuclei.map fun n => n.1 / ‖x i - n.2‖).sum)

/-- The Coulomb repulsion of the nuclei, with each pair counted once. -/
noncomputable def nuclearRepulsion : List (ℝ × Space) → ℝ
  | [] => 0
  | n :: rest => (rest.map fun m => n.1 * m.1 / ‖n.2 - m.2‖).sum + nuclearRepulsion rest

/-- `N` electrons, `up` of them with spin up, among fixed nuclei. -/
noncomputable def molecule (N up : ℕ) (nuclei : List (ℝ × Space)) : Particles N where
  mass _ := 1
  potential x := coulomb nuclei x + nuclearRepulsion nuclei
  Allowed := Pauli up

/-- The same particles, with a further condition on their wave function. -/
def Particles.restrict {N : ℕ} (S : Particles N) (P : ((Fin N → Space) → ℝ) → Prop) : Particles N :=
  { S with Allowed := fun ψ => S.Allowed ψ ∧ P ψ }

/-- The same particles, with `V` added to their potential energy. -/
def Particles.perturb {N : ℕ} (S : Particles N) (V : (Fin N → Space) → ℝ) : Particles N :=
  { S with potential := fun x => S.potential x + V x }

/-- The energy levels, by the min-max principle. They are counted from 0, with multiplicity. -/
noncomputable def Particles.level {N : ℕ} (S : Particles N) (k : ℕ) : ℝ :=
  sInf {E | ∃ ψ : Fin (k + 1) → (Fin N → Space) → ℝ, ∀ c : Fin (k + 1) → ℝ, ∑ a, c a ^ 2 = 1 →
    S.IsState (∑ a, c a • ψ a) ∧ S.energy (∑ a, c a • ψ a) ≤ E}

noncomputable def mean {N : ℕ} (f ψ : (Fin N → Space) → ℝ) : ℝ :=
  ∫ x, f x * ψ x ^ 2

/-- The value of `A` in the ground state, or its least value if there are several: the lower limit of
`A ψ` as the energy of `ψ` tends to the lowest. -/
noncomputable def Particles.groundValue {N : ℕ} (S : Particles N) (A : ((Fin N → Space) → ℝ) → ℝ) : ℝ :=
  sSup {a | ∃ ε > 0, ∀ ψ, S.IsState ψ → S.energy ψ ≤ S.groundEnergy + ε → a ≤ A ψ}

noncomputable def nuclei : List (ℝ × Space) :=
  [(12, !₂[0, 0, -0.186]), (2, !₂[0, 0, 1.114])]

noncomputable def quantity : ℝ :=
  (molecule 4 2 nuclei).groundEnergy

def Claim (bound : ℝ) : Prop :=
  bound ≤ quantity
```

## Numerical facts

These assertions were checked in ball arithmetic. The proof assumes them, as the proposition `Facts` about exact real numbers, with their definitions in the namespace `Numerics`. A body of `...` stands for an array in the certificate.

```python
# Left out here: 41 repetitive lines, which define qm_avg_inv, qm_avg_inv_sq, qm_avg_sq_div, qm_avg_inv_inv, qm_eliminate, qm_choices, qm_swap, qm_perms, qm_perm, qm_perm_sign, nn.

def aa(a:Nat,i:Nat,j:Nat)->Real: ...
def ss(a:Nat,i:Nat,j:Nat)->Real: ...
def cc(a:Nat)->Real: ...
def el(a:Nat,b:Nat,p:Nat)->Real:
    @table(4,4)
    def B(i:Nat,j:Nat)->Real:
        return aa(b,qm_perm(4,2,p,i),qm_perm(4,2,p,j))
    @table(4,3)
    def t(i:Nat,j:Nat)->Real:
        return ss(b,qm_perm(4,2,p,i),j)
    @table(4,4)
    def C0(i:Nat,j:Nat)->Real:
        return aa(a,i,j)+B(i,j)
    @table(4,4)
    def C1(i:Nat,j:Nat)->Real:
        return qm_eliminate(0,i,j,C0(i,j),C0(i,0),C0(0,j),C0(0,0))
    @table(4,4)
    def C2(i:Nat,j:Nat)->Real:
        return qm_eliminate(1,i,j,C1(i,j),C1(i,1),C1(1,j),C1(1,1))
    @table(4,4)
    def C3(i:Nat,j:Nat)->Real:
        return qm_eliminate(2,i,j,C2(i,j),C2(i,2),C2(2,j),C2(2,2))
    @table(4,4)
    def C4(i:Nat,j:Nat)->Real:
        return qm_eliminate(3,i,j,C3(i,j),C3(i,3),C3(3,j),C3(3,3))
    @table(4,3)
    def m(i:Nat,j:Nat)->Real:
        return sum(C4(i,k)*sum(aa(a,k,l)*ss(a,l,j)+B(k,l)*t(l,j) for l in range(4)) for k in range(4))
    return exp(sum(sum((ss(a,i,k)-t(i,k))*sum(aa(a,i,j)*(m(j,k)-ss(a,j,k)) for j in range(4)) for k in range(3)) for i in range(4)))*sqrt(pi**4/(C0(0,0)*C1(1,1)*C2(2,2)*C3(3,3)))**3*(sum(3*sum(aa(a,i,j)*sum(C4(j,l)*B(i,l) for l in range(4)) for j in range(4))-2*sum(sum(aa(a,i,j)*(m(j,k)-ss(a,j,k)) for j in range(4))**2 for k in range(3)) for i in range(4))+(sum(sum(qm_avg_inv(C4(i,i)-C4(i,j)-C4(j,i)+C4(j,j),sum((m(i,k)-m(j,k))**2 for k in range(3))) if j<i else 0 for j in range(4))-(12*qm_avg_inv(C4(i,i),m(i,0)**2+m(i,1)**2+(m(i,2)+0.186)**2)+2*qm_avg_inv(C4(i,i),m(i,0)**2+m(i,1)**2+(m(i,2)-1.114)**2)) for i in range(4))+240/13)+150.00289)
assert all(aa(a,i,j)==aa(a,j,i) for a in range(nn()) for i in range(4) for j in range(4))
assert all(psd(4,lambda i,j:aa(a,i,j)-(0.00001 if i==j else 0)) for a in range(nn()))
assert sum(sum(cc(a)*cc(b)*sum(qm_perm_sign(4,2,p)*el(a,b,p) for p in range(4)) for b in range(nn())) for a in range(nn()))<0
```

The certificate's arrays, by value or by size: nn = 451; aa: 451 × 4 × 4; ss: 451 × 4 × 3; cc: 451.

## Proof

Comments that start with `-->` or `/->` are Lean's own output: what is new in the first goal and its hypotheses before the next tactic, apart from very long entries. In them, … is a subterm that hasn't changed since that goal or hypothesis was last shown.

```lean
-- Left out here: 1226 repetitive declarations (Config, unit, unitOf, …, molecule_potential_comp).
section
noncomputable section
namespace Lo
open QM
def P (r:ℝ):ℝ := 4264980812800*r^8/815730721 - 566462684160*r^7/62748517 + 26872027328*r^6/4826809 - 629925584*r^5/371293 + 189663756*r^4/714025 - 6045379*r^3/274625 + 393*r^2/16250 - 456301*r/650000 + 12
def Q (r:ℝ):ℝ := 4264980812800*r^7/815730721 - 566462684160*r^6/62748517 + 26872027328*r^5/4826809 - 629925584*r^4/371293 + 189663756*r^3/714025 - 6045379*r^2/274625 + 393*r/16250 - 456301/650000
def D (r:ℝ):ℝ := 34119846502400*r^7/815730721 - 3965238789120*r^6/62748517 + 161232163968*r^5/4826809 - 3149627920*r^4/371293 + 758655024*r^3/714025 - 18136137*r^2/274625 + 393*r/8125 - 456301/650000
lemma bern {l r u:ℝ} (a:l≤r) (b:r≤u) (i j:ℕ) : 0≤(r-l)^i*(u-r)^j :=
  mul_nonneg (pow_nonneg (by linarith) _) (pow_nonneg (by linarith) _)
set_option maxHeartbeats 8000000 in
lemma pos (r:ℝ) (hl:0≤r) (hu:r≤13/20) : 0≤18190061333552148643840000*r^17/665416609183179841 - 6650911091574387834880000*r^16/51185893014090757 + 1033287830277583716352000*r^15/3937376385699289 - 6986690458626908979200*r^14/23298085122481 + 5082201761060373868544*r^13/23298085122481 - 964550179939511035904*r^12/8960801970185 + 5145593286397275904*r^11/137858491849 - 12272012858976790016*r^10/1325562421625 + 181920842447461552*r^9/101966340125 - 335121487058221352*r^8/509831700625 + 581246862727030491*r^7/980445578125 - 139032021231645674*r^6/377094453125 + 150374323248599719*r^5/1160290625000 - 462128360261449*r^4/17850625000 + 15762816958981949*r^3/5492500000000 - 682024329833813*r^2/4225000000000 + 11586941*r/3250000 + 947/500000 := by
  rcases le_total r (13/40) with hu|hl
  --> hu : r ≤ 13 / 40
  · rcases le_total r (13/80) with hu|hl
    --> hu : r ≤ 13 / 80
    · rcases le_total r (13/160) with hu|hl
      --> hu : r ≤ 13 / 160
      · have H := bern hl hu
        --> H : ∀ (i j : ℕ), 0 ≤ (r - 0) ^ i * (13 / 160 - r) ^ j
        linarith only [H 0 17,H 1 16,H 2 15,H 3 14,H 4 13,H 5 12,H 6 11,H 7 10,H 8 9,H 9 8,H 10 7,H 11 6,H 12 5,H 13 4,H 14 3,H 15 2,H 16 1,H 17 0]
      --> hl : 13 / 160 ≤ r
      · have H := bern hl hu
        --> H : ∀ (i j : ℕ), 0 ≤ (r - 13 / 160) ^ i * (13 / 80 - r) ^ j
        linarith only [H 0 17,H 1 16,H 2 15,H 3 14,H 4 13,H 5 12,H 6 11,H 7 10,H 8 9,H 9 8,H 10 7,H 11 6,H 12 5,H 13 4,H 14 3,H 15 2,H 16 1,H 17 0]
    --> hl : 13 / 80 ≤ r
    · have H := bern hl hu
      --> H : ∀ (i j : ℕ), 0 ≤ (r - 13 / 80) ^ i * (13 / 40 - r) ^ j
      linarith only [H 0 17,H 1 16,H 2 15,H 3 14,H 4 13,H 5 12,H 6 11,H 7 10,H 8 9,H 9 8,H 10 7,H 11 6,H 12 5,H 13 4,H 14 3,H 15 2,H 16 1,H 17 0]
  --> hl : 13 / 40 ≤ r
  · rcases le_total r (39/80) with hu|hl
    --> hu : r ≤ 39 / 80
    · rcases le_total r (13/32) with hu|hl
      --> hu : r ≤ 13 / 32
      · rcases le_total r (117/320) with hu|hl
        --> hu : r ≤ 117 / 320
        · have H := bern hl hu
          --> H : ∀ (i j : ℕ), 0 ≤ (r - 13 / 40) ^ i * (117 / 320 - r) ^ j
          linarith only [H 0 17,H 1 16,H 2 15,H 3 14,H 4 13,H 5 12,H 6 11,H 7 10,H 8 9,H 9 8,H 10 7,H 11 6,H 12 5,H 13 4,H 14 3,H 15 2,H 16 1,H 17 0]
        --> hl : 117 / 320 ≤ r
        · have H := bern hl hu
          --> H : ∀ (i j : ℕ), 0 ≤ (r - 117 / 320) ^ i * (13 / 32 - r) ^ j
          linarith only [H 0 17,H 1 16,H 2 15,H 3 14,H 4 13,H 5 12,H 6 11,H 7 10,H 8 9,H 9 8,H 10 7,H 11 6,H 12 5,H 13 4,H 14 3,H 15 2,H 16 1,H 17 0]
      --> hl : 13 / 32 ≤ r
      · have H := bern hl hu
        --> H : ∀ (i j : ℕ), 0 ≤ (r - 13 / 32) ^ i * (39 / 80 - r) ^ j
        linarith only [H 0 17,H 1 16,H 2 15,H 3 14,H 4 13,H 5 12,H 6 11,H 7 10,H 8 9,H 9 8,H 10 7,H 11 6,H 12 5,H 13 4,H 14 3,H 15 2,H 16 1,H 17 0]
    --> hl : 39 / 80 ≤ r
    · have H := bern hl hu
      --> H : ∀ (i j : ℕ), 0 ≤ (r - 39 / 80) ^ i * (13 / 20 - r) ^ j
      linarith only [H 0 17,H 1 16,H 2 15,H 3 14,H 4 13,H 5 12,H 6 11,H 7 10,H 8 9,H 9 8,H 10 7,H 11 6,H 12 5,H 13 4,H 14 3,H 15 2,H 16 1,H 17 0]
lemma key (r:ℝ) (hl:0<r) (hu:r≤13/20) : 24/r+24/(13/10-r)-164.569≤D r+2*P r/r-P r^2 := by
  have a : 2*P r/r=24/r+2*Q r := by unfold P Q; field_simp; ring
  have b : 24/(13/10-r)≤D r+2*Q r-P r^2+164.569 := by
    rw [div_le_iff₀ (by linarith)]; unfold P Q D; linarith only [pos r hl.le hu]
  linarith
lemma der (r:ℝ) : HasDerivAt P (D r) r := by
  have h : DifferentiableAt ℝ P r := by unfold P; /-> ⊢ DifferentiableAt ℝ (fun r => 4264980812800 * r ^ 8 / 815730721 - 566462684160 * r ^ 7 / 62748517 + 26872027328 * r ^ 6 / 4826809 - 629925584 * r ^ 5 / 371293 + 189663756 * r ^ 4 / 714025 - 6045379 * r ^ 3 / 274625 + 393 * r ^ 2 / 16250 - 456301 * r / 650000 + 12) r -/ fun_prop
  refine h.hasDerivAt.congr_deriv ?_
  --> ⊢ deriv P r = D r
  unfold P D
  simp (disch:=fun_prop) only [deriv_fun_add,deriv_fun_sub,deriv_div_const,deriv_const_mul_field,deriv_pow_field,deriv_const,deriv_id'',deriv_const_mul_id]
  norm_num <;> ring
lemma p0 : P (13/20)=0 := by norm_num [P]
def w (R x:Space):ℝ := if ‖x-R‖<13/20 then 1 else 0
lemma cut (R:Space) {f:Space→ℝ} (h:Weight f) : Weight fun x=>if ‖x-R‖<13/20 then f x else 0 := by
  obtain ⟨n,h⟩:=h
  --> n : ℕ;  h : Integrable (fun x => f x / (1 + ‖x‖) ^ n) volume
  refine ⟨n,(h.indicator (s:=Metric.ball R (13/20)) Metric.isOpen_ball.measurableSet).congr (.of_forall fun x=>?_)⟩
  --> x : Space
  --> ⊢ (Metric.ball R (13 / 20)).indicator (fun x => f x / (1 + ‖x‖) ^ n) x = (fun x => (fun x => …) x / (1 + ‖x‖) ^ n) x
  simp [Set.indicator,dist_eq_norm,ite_div]
def V (A B x:Space):ℝ := 24/‖x-A‖+24/‖x-B‖-164.569
def v (A B x:Space):ℝ := if ‖x-A‖<13/20 then V A B x else 0
lemma wV (A B) : Weight (V A B) := by unfold V; /-> ⊢ Weight fun x => 24 / ‖x - A‖ + 24 / ‖x - B‖ - 164.569 -/ fun_prop
lemma wv (A B) : Weight (v A B) := cut A (wV A B)
lemma ww (A) : Weight (w A) := cut A (by fun_prop)
lemma ball (A B:Space) (t:∀x,13/10≤‖x-A‖+‖x-B‖) {u:Space→ℝ} (hu:Test u) :
    ∫x,v A B x*u x^2≤∫x,w A x*gradSq u x := by
  have e (r:ℝ) : P (min r (13/20))=if r<13/20 then P r else 0 := by
    split_ifs with h
    --> h : r < 13 / 20  ⊢ P (min r (13 / 20)) = P r
    · rw [min_eq_left h.le]
    --> h : ¬r < 13 / 20  ⊢ P (min r (13 / 20)) = 0
    · rw [min_eq_right (not_lt.1 h),p0]
  refine barta_radial (C:={13/20}) (g:=fun r=>P (min r (13/20))) (g':=fun r=>if r<13/20 then D r else 0) hu A (by simp) (by unfold P; fun_prop) ?_ ?_ (cut A (by unfold D; fun_prop)) (ww A) (wv A B) ?_
  --> ⊢ ∀ r > 0, r ∉ {13 / 20} → HasDerivAt (fun r => P (min r (13 / 20))) (if r < 13 / 20 then D r else 0) r
  · intro r _ h
    --> r : ℝ;  a✝ : r > 0;  h : r ∉ {13 / 20}
    rcases lt_or_gt_of_ne (show r≠13/20 from h) with h|h
    --> h : r < 13 / 20
    · simp only [if_pos h]
      --> ⊢ HasDerivAt (fun r => P (min r (13 / 20))) (D r) r
      exact (der r).congr_of_eventuallyEq ((eventually_lt_nhds h).mono fun s h=>by simp only [min_eq_left h.le])
    --> h : 13 / 20 < r
    · simp only [if_neg h.not_gt]
      --> ⊢ HasDerivAt (fun r => P (min r (13 / 20))) 0 r
      exact (hasDerivAt_const r (0:ℝ)).congr_of_eventuallyEq ((eventually_gt_nhds h).mono fun s h=>by simp only [min_eq_right h.le,p0])
  --> ⊢ Weight fun x => P (min ‖x - A‖ (13 / 20)) / ‖x - A‖
  · simp only [e,ite_div,zero_div]
    --> ⊢ Weight fun x => if ‖x - A‖ < 13 / 20 then P ‖x - A‖ / ‖x - A‖ else 0
    have h : Tempered fun x:Space=>P ‖x-A‖ := by unfold P; /-> ⊢ Tempered fun x => 4264980812800 * ‖x - A‖ ^ 8 / 815730721 - 566462684160 * ‖x - A‖ ^ 7 / 62748517 + 26872027328 * ‖x - A‖ ^ 6 / 4826809 - 629925584 * ‖x - A‖ ^ 5 / 371293 + 189663756 * ‖x - A‖ ^ 4 / 714025 - 6045379 * ‖x - A‖ ^ 3 / 274625 + 393 * ‖x - A‖ ^ 2 / 16250 - 456301 * ‖x - A‖ / 650000 + 12 -/ fun_prop
    have k (f:Space→ℝ) (h:Tempered f) : Weight fun x=>f x*(1/‖x-A‖) := by fun_prop
    exact cut A (by simpa only [mul_one_div] using k _ h)
  --> ⊢ ∀ (x : Space), ∀ r > 0, ‖x - A‖ = r → 0 ≤ w A x ∧ (w A x = 0 → P (min r (13 / 20)) = 0) ∧ v A B x ≤ (if r < 13 / 20 then D r else 0) + 2 * P (min r (13 / 20)) / r - P (min r (13 / 20)) ^ 2 / w A x
  · intro x r h q
    --> x : Space;  r : ℝ;  h : r > 0;  q : ‖x - A‖ = r
    have t:=t x
    --> t : 13 / 10 ≤ ‖x - A‖ + ‖x - B‖
    simp only [e,w,v,V,q]
    --> ⊢ (0 ≤ if r < 13 / 20 then 1 else 0) ∧ ((if r < 13 / 20 then 1 else 0) = 0 → (if r < 13 / 20 then P r else 0) = 0) ∧ (if r < 13 / 20 then 24 / r + 24 / ‖x - B‖ - 164.569 else 0) ≤ (if r < 13 / 20 then D r else 0) + (2 * if r < 13 / 20 then P r else 0) / r - (if r < 13 / 20 then P r else 0) ^ 2 / if r < 13 / 20 then 1 else 0
    split_ifs with k
    --> k : r < 13 / 20
    --> ⊢ 0 ≤ 1 ∧ (1 = 0 → P r = 0) ∧ 24 / r + 24 / ‖x - B‖ - 164.569 ≤ D r + 2 * P r / r - P r ^ 2 / 1
    · have : 24/‖x-B‖≤24/(13/10-r) := div_le_div_of_nonneg_left (by norm_num) (by linarith) (by linarith)
      exact ⟨by simp,by simp,by linarith [key r h k.le]⟩
    --> k : ¬r < 13 / 20  ⊢ 0 ≤ 0 ∧ (0 = 0 → 0 = 0) ∧ 0 ≤ 0 + 2 * 0 / r - 0 ^ 2 / 0
    · simp
lemma two (A B:Space) (t:∀x,13/10≤‖x-A‖+‖x-B‖) {u:Space→ℝ} (hu:Test u) :
    ∫x,V A B x*u x^2≤∫x,gradSq u x := by
  have a:=ball A B t hu
  --> a : ∫ (x : Space), v A B x * u x ^ 2 ≤ ∫ (x : Space), w A x * gradSq u x
  have b:=ball B A (fun x=>by linarith [t x]) hu
  --> b : ∫ (x : Space), v B A x * u x ^ 2 ≤ ∫ (x : Space), w B x * gradSq u x
  have i (f:Space→ℝ) (h:Weight f) : Integrable fun x=>f x*u x^2 := by fun_prop
  have j (f:Space→ℝ) (h:Weight f) : Integrable fun x=>f x*gradSq u x := by unfold gradSq; /-> ⊢ Integrable (fun x => f x * ∑ k, pd (unit k) u x ^ 2) volume -/ fun_prop
  refine le_trans ?_ ((add_le_add a b).trans ?_)
  --> ⊢ ∫ (x : Space), V A B x * u x ^ 2 ≤ (∫ (x : Space), v A B x * u x ^ 2) + ∫ (x : Space), v B A x * u x ^ 2
  · rw [←integral_add (i _ (wv A B)) (i _ (wv B A))]
    --> ⊢ ∫ (x : Space), V A B x * u x ^ 2 ≤ ∫ (a : Space), v A B a * u a ^ 2 + v B A a * u a ^ 2
    refine integral_mono (i _ (wV A B)) ((i _ (wv A B)).add (i _ (wv B A))) fun x=>?_
    --> x : Space  ⊢ V A B x * u x ^ 2 ≤ v A B x * u x ^ 2 + v B A x * u x ^ 2
    simp only [←add_mul]
    --> ⊢ V A B x * u x ^ 2 ≤ (v A B x + v B A x) * u x ^ 2
    refine mul_le_mul_of_nonneg_right ?_ (sq_nonneg _)
    --> ⊢ V A B x ≤ v A B x + v B A x
    have k (r:ℝ) (h:¬r<13/20) : 24/r≤40 := by rw [div_le_iff₀] <;> linarith
    unfold v V
    --> ⊢ 24 / ‖x - A‖ + 24 / ‖x - B‖ - 164.569 ≤ (if ‖x - A‖ < 13 / 20 then 24 / ‖x - A‖ + 24 / ‖x - B‖ - 164.569 else 0) + if ‖x - B‖ < 13 / 20 then 24 / ‖x - B‖ + 24 / ‖x - A‖ - 164.569 else 0
    split_ifs with p q q
    --> p : ‖x - A‖ < 13 / 20;  q : ‖x - B‖ < 13 / 20  ⊢ … ≤ … + (24 / ‖x - B‖ + 24 / ‖x - A‖ - 164.569)
    any_goals linarith [t x]
    --> p : ¬‖x - A‖ < 13 / 20;  q : ¬‖x - B‖ < 13 / 20  ⊢ 24 / ‖x - A‖ + 24 / ‖x - B‖ - 164.569 ≤ 0 + 0
    linarith [k _ p,k _ q]
  --> ⊢ (∫ (x : Space), w A x * gradSq u x) + ∫ (x : Space), w B x * gradSq u x ≤ ∫ (x : Space), gradSq u x
  · rw [←integral_add (j _ (ww A)) (j _ (ww B))]
    --> ⊢ ∫ (a : Space), w A a * gradSq u a + w B a * gradSq u a ≤ ∫ (x : Space), gradSq u x
    refine integral_mono ((j _ (ww A)).add (j _ (ww B))) (by unfold gradSq; fun_prop) fun x=>?_
    --> x : Space  ⊢ w A x * gradSq u x + w B x * gradSq u x ≤ gradSq u x
    have : 0≤gradSq u x := by unfold gradSq; /-> ⊢ 0 ≤ ∑ k, pd (unit k) u x ^ 2 -/ positivity
    simp only [w]
    --> ⊢ (if ‖x - A‖ < 13 / 20 then 1 else 0) * gradSq u x + (if ‖x - B‖ < 13 / 20 then 1 else 0) * gradSq u x ≤ gradSq u x
    split_ifs <;> linarith [t x]
lemma ii {u:Config 4→ℝ} (h:Test u) (f:Config 4→ℝ) (k:Weight f) : Integrable fun x=>f x*u x^2 := by fun_prop
def U (A B x:Space):ℝ := -12/‖x-A‖-2/‖x-B‖
lemma low (A B:Space) (d:‖A-B‖=13/10) : AtLeast (molecule 4 2 [(12,A),(2,B)]) (-204.8564+240/13) := by
  intro ψ h p
  --> ψ : (Fin 4 → Space) → ℝ;  h : Test ψ;  p : (molecule 4 2 [(12, A), (2, B)]).Allowed ψ
  --> ⊢ (-204.8564 + 240 / 13) * ∫ (x : Fin 4 → Space), ψ x ^ 2 ≤ (molecule 4 2 [(12, A), (2, B)]).energy ψ
  have t (x:Space) : 13/10≤‖x-A‖+‖x-B‖ := by simpa only [dist_eq_norm,d] using dist_triangle_left A B x
  have wU : Weight (U A B) := by unfold U; /-> ⊢ Weight fun x => -12 / ‖x - A‖ - 2 / ‖x - B‖ -/ fun_prop
  have m : ((0,0,0):ℕ×ℤ×ℕ)∈hydrogenShells 1 := by simp [hydrogenShells]
  have z : (0:ℝ)<12 := by norm_num
  have n : ∫x,hydrogenState 12 (0,0,0) (x-A)^2=1 := by
    rw [integral_sub_right_eq_self (fun x=>hydrogenState 12 (0,0,0) x^2)]
    --> ⊢ ∫ (x : Space), hydrogenState 12 (0, 0, 0) x ^ 2 ∂volume = 1
    simpa [sq] using hydrogenState_orthonormal z m m
  have F (s:ℕ) := filling_squares (e:=-15-164.569/12) (t:={(0:ℕ)}) (w:=fun _=>45) (f:=fun _ x=>hydrogenState 12 (0,0,0) (x-A)) s (by norm_num : 2≤4) p h wU
    (by intro _ _; simp only [hydrogenState_zero z]; fun_prop (disch:=positivity)) (by intros; norm_num) (by
      --> s : ℕ
      --> ⊢ ∀ (u : Space → ℝ), Test u → (-15 - 164.569 / 12) * ∫ (y : Space), u y ^ 2 ≤ form₁ (U A B) u u + ∑ a ∈ {0}, 45 * (∫ (y : Space), hydrogenState 12 (0, 0, 0) (y - A) * u y) ^ 2
      intro u hu
      --> u : Space → ℝ;  hu : Test u
      have a:=hydrogen_shells z A 1 hu
      --> a : (bohrLevel 12 1 * ∫ (x : Space), u x ^ 2) - ∑ q ∈ hydrogenShells 1, (bohrLevel 12 1 - bohrLevel 12 (q.2.2 + q.1)) * (∫ (x : Space), hydrogenState 12 q (x - A) * u x) ^ 2 ≤ form₁ (fun x => -12 / ‖x - A‖) u u
      have b:=two A B t hu
      --> b : ∫ (x : Space), V A B x * u x ^ 2 ≤ ∫ (x : Space), gradSq u x
      rw [form₁_self (by fun_prop) hu.trial] at a ⊢
      --> a : … ≤ (∫ (x : Space), gradSq u x) / 2 + ∫ (x : Space), -12 / ‖x - A‖ * u x ^ 2
      --> ⊢ … ≤ ((∫ (x : Space), gradSq u x) / 2 + ∫ (x : Space), U A B x * u x ^ 2) + …
      have e (x) : U A B x*u x^2=5/6*(-12/‖x-A‖*u x^2)-1/12*(V A B x*u x^2)-164.569/12*u x^2 := by unfold U V; /-> ⊢ (-12 / ‖x - A‖ - 2 / ‖x - B‖) * u x ^ 2 = 5 / 6 * (-12 / ‖x - A‖ * u x ^ 2) - 1 / 12 * ((24 / ‖x - A‖ + 24 / ‖x - B‖ - 164.569) * u x ^ 2) - 164.569 / 12 * u x ^ 2 -/ ring
      have := wV A B
      --> this : Weight (V A B)
      simp (disch:=fun_prop) only [e,integral_sub,integral_const_mul]
      --> ⊢ … ≤ (∫ (x : Space), gradSq u x) / 2 + (((5 / 6 * ∫ (a : Space), -12 / ‖a - A‖ * u a ^ 2) - 1 / 12 * ∫ (a : Space), V A B a * u a ^ 2) - 164.569 / 12 * ∫ (y : Space), u y ^ 2) + …
      norm_num [sum_hydrogenShells,bohrLevel] at a ⊢
      --> a : -(18 * ∫ (x : Space), u x ^ 2) ≤ ((∫ (x : Space), gradSq u x) / 2 + …) + 54 * (∫ (x : Space), hydrogenState 12 (0, 0, 0) (x - A) * u x) ^ 2
      --> ⊢ -(344569 / 12000 * ∫ (y : Space), u y ^ 2) ≤ (∫ (x : Space), gradSq u x) / 2 + (… - 164569 / 12000 * ∫ (y : Space), u y ^ 2) + …
      linarith)
  --> F : ∀ (s : ℕ), (↑(spinCount 4 2 s) * (-15 - 164.569 / 12) - ∑ a ∈ {0}, 45 * ∫ (y : Space), hydrogenState 12 (0, 0, 0) (y - A) ^ 2) * ∫ (x : Config 4), ψ x ^ 2 ≤ ∑ i with spin 2 i = s, ((∫ (x : Config 4), gradSqOf i ψ x) / 2 + ∫ (x : Config 4), U A B (x i) * ψ x ^ 2)
  have G:=add_spins (F 0) (F 1)
  --> G : ((↑(spinCount 4 2 0) * (-15 - 164.569 / 12) - ∑ a ∈ {0}, 45 * ∫ (y : Space), hydrogenState 12 (0, 0, 0) (y - A) ^ 2) * ∫ (x : Config 4), ψ x ^ 2) + (↑(spinCount 4 2 1) * (-15 - 164.569 / 12) - ∑ a ∈ {0}, 45 * ∫ (y : Space), hydrogenState 12 (0, 0, 0) (y - A) ^ 2) * ∫ (x : Config 4), ψ x ^ 2 ≤ ∑ i, ((∫ (x : Config 4), gradSqOf i ψ x) / 2 + ∫ (x : Config 4), U A B (x i) * ψ x ^ 2)
  have W : Weight (molecule 4 2 [(12,A),(2,B)]).potential := (regular_molecule _ _ _).weight
  have I (i:Fin 4) : Integrable fun x:Config 4=>U A B (x i)*ψ x^2 := by unfold U; /-> ⊢ Integrable (fun x => (-12 / ‖x i - A‖ - 2 / ‖x i - B‖) * ψ x ^ 2) volume -/ fun_prop
  have J:=integrable_finsetSum Finset.univ fun i _=>I i
  --> J : Integrable (fun a => ∑ i, U A B (a i) * ψ a ^ 2) volume
  have K : ∫x,(∑i,U A B (x i)*ψ x^2)+240/13*ψ x^2≤∫x,(molecule 4 2 [(12,A),(2,B)]).potential x*ψ x^2 := by
    refine integral_mono (J.add (ii h (fun _=>240/13) (by fun_prop))) (ii h _ W) fun x=>?_
    --> x : Fin 4 → Space
    --> ⊢ ∑ i, U A B (x i) * ψ x ^ 2 + 240 / 13 * ψ x ^ 2 ≤ (molecule 4 2 [(12, A), (2, B)]).potential x * ψ x ^ 2
    simp only [←Finset.sum_mul,←add_mul]
    --> ⊢ (∑ i, U A B (x i) + 240 / 13) * ψ x ^ 2 ≤ (molecule 4 2 [(12, A), (2, B)]).potential x * ψ x ^ 2
    refine mul_le_mul_of_nonneg_right (add_le_add (Finset.sum_le_sum fun i _=>?_) (by norm_num [nuclearRepulsion,d])) (sq_nonneg _)
    --> i : Fin 4;  x✝ : i ∈ Finset.univ
    --> ⊢ U A B (x i) ≤ ∑ j < i, 1 / ‖x i - x j‖ - (List.map (fun n => n.1 / ‖x i - n.2‖) [(12, A), (2, B)]).sum
    have : 0≤∑j∈Finset.Iio i,1/‖x i-x j‖ := Finset.sum_nonneg fun _ _=>one_div_nonneg.2 (norm_nonneg _)
    simp only [U,List.map,List.sum_cons,List.sum_nil,neg_div]
    --> ⊢ -(12 / ‖x i - A‖) - 2 / ‖x i - B‖ ≤ ∑ j < i, 1 / ‖x i - x j‖ - (12 / ‖x i - A‖ + (2 / ‖x i - B‖ + 0))
    linarith
  rw [integral_add J (by fun_prop),integral_finsetSum _ fun i _=>I i,integral_const_mul] at K
  --> K : (∑ i, ∫ (a : Config 4), U A B (a i) * ψ a ^ 2) + 240 / 13 * ∫ (a : Config 4), ψ a ^ 2 ≤ …
  rw [energy_eq W h.trial]
  --> ⊢ … ≤ ∑ i, (∫ (x : Config 4), gradSqOf i ψ x) / (2 * (molecule 4 2 [(12, A), (2, B)]).mass i) + ∫ (x : Fin 4 → Space), (molecule 4 2 [(12, A), (2, B)]).potential x * ψ x ^ 2
  simp only [show ∀i,(molecule 4 2 [(12,A),(2,B)]).mass i=1 from fun _=>rfl,n,Finset.sum_singleton,Fin.sum_univ_four,show spinCount 4 2 0=2 from rfl,show spinCount 4 2 1=2 from rfl,Nat.cast_ofNat] at G K ⊢
  --> K : ((((∫ (a : Config 4), U A B (a 0) * ψ a ^ 2) + ∫ (a : Config 4), U A B (a 1) * ψ a ^ 2) + ∫ (a : Config 4), U A B (a 2) * ψ a ^ 2) + ∫ (a : Config 4), U A B (a 3) * ψ a ^ 2) + … ≤ …
  --> ⊢ … ≤ (∫ (x : Config 4), gradSqOf 0 ψ x) / (2 * 1) + (∫ (x : Config 4), gradSqOf 1 ψ x) / (2 * 1) + (∫ (x : Config 4), gradSqOf 2 ψ x) / (2 * 1) + (∫ (x : Config 4), gradSqOf 3 ψ x) / (2 * 1) + …
  have : 0≤∫x,ψ x^2 := integral_nonneg fun _=>sq_nonneg _
  linarith
end Lo
end
end

-- Module Main
def Main.Facts : Prop :=
  (∀ «a» : ℕ, «a» < (Numerics.«nn») → (∀ «i» : ℕ, «i» < (4 : ℕ) → (∀ «j» : ℕ, «j» < (4 : ℕ) → ((Numerics.«aa» «a» «i» «j») = (Numerics.«aa» «a» «j» «i»))))) ∧
  (∀ «a» : ℕ, «a» < (Numerics.«nn») → (Numerics.psd (4 : ℕ) fun «i» «j» : ℕ => ((Numerics.«aa» «a» «i» «j») - (if («i» = «j») then (0.00001 : ℝ) else (0 : ℝ))))) ∧
  ((∑ «a» ∈ Finset.range (Numerics.«nn»), (∑ «b» ∈ Finset.range (Numerics.«nn»), (((Numerics.«cc» «a») * (Numerics.«cc» «b»)) * (∑ «p» ∈ Finset.range (4 : ℕ), ((Numerics.«qm_perm_sign» (4 : ℕ) (2 : ℕ) «p») * (Numerics.«el» «a» «b» «p»)))))) < (0 : ℝ)) ∧
  True
theorem Facts.Main (h : _root_.Facts) : Main.Facts :=
  ⟨h.1, h.2.1, h.2.2.1, trivial⟩
section
section
open QM QM.ECG Numerics
lemma dd : ‖(!₂[0,0,-0.186]:Space)-!₂[0,0,1.114]‖=13/10 := by
  rw [←sq_eq_sq₀ (norm_nonneg _) (by norm_num),EuclideanSpace.norm_sq_eq]
  --> ⊢ ∑ i, ‖(!₂[0, 0, -0.186] - !₂[0, 0, 1.114]).ofLp i‖ ^ 2 = (13 / 10) ^ 2
  simp [Fin.sum_univ_three]; /-> ⊢ (-0.186 - 1.114) ^ 2 = (13 / 10) ^ 2 -/ norm_num
noncomputable def GG (a:ℕ) := gauss (square 4 (aa a)) (points 4 (ss a))
noncomputable def QQ (f g:Config 4→ℝ) := form (molecule 4 2 nuclei) f g+150.00289*∫x,f x*g x
lemma ele (a b p:ℕ) (ha:(square 4 (aa a)).PosDef) (hb:(square 4 (aa b)).PosDef) :
    QQ (GG a) (fun x=>GG b (x∘(spinPerm 4 2 p).symm))=el a b p := by
  obtain ⟨hB,e⟩:=permute_tables hb (spinPerm_val (up:=2) p) (ss b)
  --> hB : (square 4 fun i j => aa b (qm_perm 4 2 p i) (qm_perm 4 2 p j)).PosDef
  --> e : ∀ (x : Fin 4 → Space), gauss (square 4 (aa b)) (points 4 (ss b)) (x ∘ ⇑(Equiv.symm (spinPerm 4 2 p))) = gauss (square 4 fun i j => aa b (qm_perm 4 2 p i) (qm_perm 4 2 p j)) (points 4 fun i => ss b (qm_perm 4 2 p i)) x
  unfold el
  extract_lets B t C C1 C2 C3 K m
  --> B t C C1 C2 C3 K m : ℕ → ℕ → ℝ  ⊢ (long)
  obtain ⟨h1,h2,h3,h4⟩:=of_tables (B:=B) ha hB (ss a) t C K m rfl rfl rfl
  --> h1 : (square 4 (aa a) + square 4 B)⁻¹ = square 4 K
  --> h2 : centre (square 4 (aa a)) (square 4 B) (points 4 (ss a)) (points 4 t) = points 4 m
  --> h3 : overlap (square 4 (aa a)) (square 4 B) (points 4 (ss a)) (points 4 t) = Real.exp (∑ i ∈ Finset.range 4, ∑ k ∈ Finset.range 3, (ss a i k - t i k) * ∑ j ∈ Finset.range 4, aa a i j * (m j k - ss a j k)) * √(Real.pi ^ 4 / ∏ k ∈ Finset.range 4, eliminate C k k k) ^ 3
  --> h4 : ∀ (i : Fin 4), kineticRatio (square 4 (aa a)) (square 4 B) (points 4 (ss a)) (points 4 t) i = 3 * ∑ j ∈ Finset.range 4, aa a (↑i) j * ∑ l ∈ Finset.range 4, K j l * B (↑i) l - 2 * ∑ k ∈ Finset.range 3, (∑ j ∈ Finset.range 4, aa a (↑i) j * (m j k - ss a j k)) ^ 2
  --> ⊢ (long)
  change (square 4 B).PosDef at hB
  change ∀x,_=gauss (square 4 B) (points 4 t) x at e
  --> e : ∀ (x : Config 4), … = gauss (square 4 B) (points 4 t) x  ⊢ (long)
  have hK : (square 4 K).PosDef := h1 ▸ (ha.add hB).inv
  simp only [QQ,GG,e]
  rw [form_gauss (regular_molecule _ _ _).weight ha hB,integral_gauss_mul ha hB,mul_comm (150.00289:ℝ),←mul_add,h1,h2,h3,avg_molecule hK]
  refine congrArg₂ (·*·) ?_ (congrArg₂ (·+·) (congrArg₂ (·+·) ?_ (congrArg₂ (·+·) ?_ ?_)) rfl)
  --> ⊢ Real.exp (∑ i ∈ Finset.range 4, ∑ k ∈ Finset.range 3, (ss a i k - t i k) * ∑ j ∈ Finset.range 4, aa a i j * (m j k - ss a j k)) * √(Real.pi ^ 4 / ∏ k ∈ Finset.range 4, eliminate C k k k) ^ 3 = Real.exp (∑ i ∈ Finset.range 4, ∑ k ∈ Finset.range 3, (ss a i k - t i k) * ∑ j ∈ Finset.range 4, aa a i j * (m j k - ss a j k)) * √(Real.pi ^ 4 / (C 0 0 * C1 1 1 * C2 2 2 * C3 3 3)) ^ 3
  · simp only [Finset.prod_range_succ,Finset.prod_range_zero,one_mul]; /-> ⊢ … * √(Real.pi ^ 4 / (eliminate C 0 0 0 * eliminate C 1 1 1 * eliminate C 2 2 2 * eliminate C 3 3 3)) ^ 3 = … -/ rfl
  --> ⊢ ∑ i, kineticRatio (square 4 (aa a)) (square 4 B) (points 4 (ss a)) (points 4 t) i / (molecule 4 2 nuclei).mass i = ∑ i ∈ Finset.range 4, (3 * ∑ j ∈ Finset.range 4, aa a i j * ∑ l ∈ Finset.range 4, K j l * B i l - 2 * ∑ k ∈ Finset.range 3, (∑ j ∈ Finset.range 4, aa a i j * (m j k - ss a j k)) ^ 2)
  · simp only [h4,molecule,div_one,Finset.sum_range]
  · rw [Finset.sum_range]
    refine Finset.sum_congr rfl fun i _=>?_
    --> i : Fin 4;  x✝ : i ∈ Finset.univ  ⊢ (long)
    rw [show Finset.Iio i=Finset.univ.filter (fun j => j < i) by ext; simp,Finset.sum_filter]
    simp [Finset.sum_range,nuclei,EuclideanSpace.norm_sq_eq,Fin.sum_univ_three,points,square]
  --> ⊢ nuclearRepulsion nuclei = 240 / 13
  · simp only [nuclei,nuclearRepulsion,List.map,dd]; /-> ⊢ [12 * 2 / (13 / 10)].sum + ([].sum + 0) = 240 / 13 -/ norm_num
theorem main : Facts → Claim (-186.3949) ∧ ¬Claim (-150.00289) := by
  intro h
  --> h : Facts
  obtain ⟨h1,h2,h3,_⟩:=h.Main
  --> h1 : ∀ a < nn, ∀ i < 4, ∀ j < 4, aa a i j = aa a j i
  --> h2 : ∀ a < nn, psd 4 fun i j => aa a i j - if i = j then 1e-5 else 0
  --> h3 : ∑ a ∈ Finset.range nn, ∑ b ∈ Finset.range nn, cc a * cc b * ∑ p ∈ Finset.range 4, qm_perm_sign 4 2 p * el a b p < 0
  --> right✝ : True
  have R:=regular_molecule 4 2 nuclei
  --> R : Regular (molecule 4 2 nuclei)
  refine ⟨le_trans (by norm_num) (R.le_groundEnergy_iff.2 (Lo.low _ _ dd)),not_le.2 ?_⟩
  --> ⊢ quantity < -150.00289
  have P (a) (h:a∈Finset.range nn) : (square 4 (aa a)).PosDef :=
    posDef_square (ε:=0.00001) (by norm_num) (h1 a (by simpa using h)) (h2 a (by simpa using h))
  have T (a) (h:a∈Finset.range nn) : Trial (GG a) := trial_gauss (P a h) _
  have U (a h) := trial_antisym 2 (T a h)
  --> U : ∀ a ∈ Finset.range nn, Trial (antisym 2 (GG a))
  have e (a b) (ha:a∈Finset.range nn) (hb:b∈Finset.range nn) : QQ (antisym 2 (GG a)) (antisym 2 (GG b))=4*∑p∈Finset.range 4,qm_perm_sign 4 2 p*el a b p := by
    rw [QQ,form_antisym R.weight (fun _ _=>rfl) (fun _ _=>molecule_potential_comp _ _ _) (T a ha) (T b hb),integral_antisym (Decays₂.memLp (by have:=T a ha; fun_prop)) (Decays₂.memLp (by have:=T b hb; /-> this : Trial (GG b)  ⊢ Decays₂ (GG b) -/ fun_prop))]
    --> ⊢ (↑(qm_perms 4 2) * ∑ p ∈ Finset.range (qm_perms 4 2), qm_perm_sign 4 2 p * form (molecule 4 2 nuclei) (GG a) fun x => GG b (x ∘ ⇑(Equiv.symm (spinPerm 4 2 p)))) + 150.00289 * (↑(qm_perms 4 2) * ∑ p ∈ Finset.range (qm_perms 4 2), qm_perm_sign 4 2 p * ∫ (x : Config 4), GG a x * GG b (x ∘ ⇑(Equiv.symm (spinPerm 4 2 p)))) = …
    simp only [←ele a b _ (P a ha) (P b hb),QQ,show qm_perms 4 2=4 by simp [qm_perms,qm_choices],Finset.sum_range_succ,Finset.sum_range_zero]
    push_cast; ring
  let f:=fun x=>∑a∈Finset.range nn,cc a*antisym 2 (GG a) x
  have k : QQ f f<0 := by
    refine lt_of_eq_of_lt ?_ (mul_neg_of_pos_of_neg (by norm_num : (0:ℝ)<4) h3)
    --> ⊢ QQ f f = 4 * ∑ a ∈ Finset.range nn, ∑ b ∈ Finset.range nn, cc a * cc b * ∑ p ∈ Finset.range 4, qm_perm_sign 4 2 p * el a b p
    simp only [QQ,f]
    --> ⊢ (form (molecule 4 2 nuclei) (fun x => ∑ a ∈ Finset.range nn, cc a * antisym 2 (GG a) x) fun x => ∑ a ∈ Finset.range nn, cc a * antisym 2 (GG a) x) + 150.00289 * ∫ (x : Config 4), (∑ a ∈ Finset.range nn, cc a * antisym 2 (GG a) x) * ∑ a ∈ Finset.range nn, cc a * antisym 2 (GG a) x = …
    rw [form_sum_sum R.weight _ _ _ _ U U,integral_sum_mul_sum _ _ _ _ (fun a ha b hb=>by have:=T a ha; have:=T b hb; /-> a : ℕ;  ha : a ∈ Finset.range nn;  b : ℕ;  hb : b ∈ Finset.range nn;  this✝ : Trial (GG a);  this : Trial (GG b)  ⊢ Integrable (fun x => antisym 2 (GG a) x * antisym 2 (GG b) x) volume -/ fun_prop)]
    --> ⊢ ∑ i ∈ Finset.range nn, ∑ j ∈ Finset.range nn, cc i * form (molecule 4 2 nuclei) (antisym 2 (GG i)) (antisym 2 (GG j)) * cc j + 150.00289 * ∑ i ∈ Finset.range nn, ∑ j ∈ Finset.range nn, (cc i * ∫ (x : Config 4), antisym 2 (GG i) x * antisym 2 (GG j) x) * cc j = …
    simp only [Finset.mul_sum (Finset.range nn),←Finset.sum_add_distrib]
    --> ⊢ ∑ x ∈ Finset.range nn, ∑ x_1 ∈ Finset.range nn, (cc x * form (molecule 4 2 nuclei) (antisym 2 (GG x)) (antisym 2 (GG x_1)) * cc x_1 + 150.00289 * ((cc x * ∫ (x_2 : Config 4), antisym 2 (GG x) x_2 * antisym 2 (GG x_1) x_2) * cc x_1)) = ∑ x ∈ Finset.range nn, ∑ i ∈ Finset.range nn, 4 * (cc x * cc i * ∑ p ∈ Finset.range 4, qm_perm_sign 4 2 p * el x i p)
    refine Finset.sum_congr rfl fun a ha=>Finset.sum_congr rfl fun b hb=>?_
    --> a : ℕ;  ha : a ∈ Finset.range nn;  b : ℕ;  hb : b ∈ Finset.range nn
    --> ⊢ cc a * form (molecule 4 2 nuclei) (antisym 2 (GG a)) (antisym 2 (GG b)) * cc b + 150.00289 * ((cc a * ∫ (x : Config 4), antisym 2 (GG a) x * antisym 2 (GG b) x) * cc b) = 4 * (cc a * cc b * ∑ p ∈ Finset.range 4, qm_perm_sign 4 2 p * el a b p)
    have q:=e a b ha hb
    --> q : QQ (antisym 2 (GG a)) (antisym 2 (GG b)) = 4 * ∑ p ∈ Finset.range 4, qm_perm_sign 4 2 p * el a b p
    unfold QQ at q
    --> q : form (molecule 4 2 nuclei) (antisym 2 (GG a)) (antisym 2 (GG b)) + 150.00289 * ∫ (x : Config 4), antisym 2 (GG a) x * antisym 2 (GG b) x = …
    linear_combination cc a*cc b*q
  refine R.groundEnergy_lt (φ:=f) ((smoothable_pauli 2).admits (Trial.sum _ fun a ha=>by have:=T a ha; fun_prop) ?_) ?_
  --> ⊢ Pauli 2 f
  · intro i j a b x
    --> i j : Fin 4;  a : i ≠ j;  b : ↑i < 2 ↔ ↑j < 2;  x : Fin 4 → Space  ⊢ f (x ∘ ⇑(Equiv.swap i j)) = -f x
    simp only [f,pauli_antisym 2 _ i j a b x,mul_neg,Finset.sum_neg_distrib]
  --> ⊢ (molecule 4 2 nuclei).energy f < -150.00289 * ∫ (x : Config 4), f x ^ 2
  · rw [QQ,form_self] at k
    --> k : (molecule 4 2 nuclei).energy f + 150.00289 * ∫ (x : Config 4), f x * f x < 0
    simp only [sq]; /-> ⊢ (molecule 4 2 nuclei).energy f < -150.00289 * ∫ (x : Config 4), f x * f x -/ linarith
end
end
```
